# BClF⁺: electron repulsion: bounds proved in Lean

## Problem

I want rigorous lower and upper bounds on the electrons' repulsion energy in the ground state of the ion BClF⁺ (SMILES F[B+]Cl) with one F–B bond stretched to about 2.5 times its length. That is the mean of 1/rᵢⱼ summed over the pairs of electrons, in hartree. The Hamiltonian is the nonrelativistic Coulomb one, with fixed point nuclei, whose positions the Lean file below gives in bohr. If the lowest level is degenerate, I want the least value over its real wave functions.

## Result

The exact value is between 0 and 453.36.

## The claim in Lean 4

```lean
import Mathlib

open MeasureTheory

abbrev Space := EuclideanSpace ℝ (Fin 3)

/-- `N` quantum particles: their masses, their potential energy, and a condition on their wave function. -/
structure Particles (N : ℕ) where
  mass : Fin N → ℝ
  potential : (Fin N → Space) → ℝ
  Allowed : ((Fin N → Space) → ℝ) → Prop

def Particles.IsState {N : ℕ} (S : Particles N) (ψ : (Fin N → Space) → ℝ) : Prop :=
  ContDiff ℝ (⊤ : ℕ∞) ψ ∧ HasCompactSupport ψ ∧ S.Allowed ψ ∧ ∫ x, ψ x ^ 2 = 1

noncomputable def kinetic {N : ℕ} (mass : Fin N → ℝ) (ψ : (Fin N → Space) → ℝ)
    (x : Fin N → Space) : ℝ :=
  ∑ i, ∑ k, fderiv ℝ ψ x (Pi.single i (EuclideanSpace.single k 1)) ^ 2 / (2 * mass i)

noncomputable def Particles.energy {N : ℕ} (S : Particles N) (ψ : (Fin N → Space) → ℝ) : ℝ :=
  ∫ x, (kinetic S.mass ψ x + S.potential x * ψ x ^ 2)

noncomputable def Particles.groundEnergy {N : ℕ} (S : Particles N) : ℝ :=
  sInf (S.energy '' {ψ | S.IsState ψ})

/-- The Pauli principle for electrons, of which the first `up` have spin up and the rest spin down. -/
def Pauli {N : ℕ} (up : ℕ) (ψ : (Fin N → Space) → ℝ) : Prop :=
  ∀ i j : Fin N, i ≠ j → (i.val < up ↔ j.val < up) → ∀ x, ψ (x ∘ Equiv.swap i j) = -ψ x

/-- The Coulomb energy of electrons at `x`, among nuclei given as (charge, position). -/
noncomputable def coulomb {N : ℕ} (nuclei : List (ℝ × Space)) (x : Fin N → Space) : ℝ :=
  ∑ i, ((∑ j ∈ Finset.Iio i, 1 / ‖x i - x j‖) - (nuclei.map fun n => n.1 / ‖x i - n.2‖).sum)

/-- The Coulomb repulsion of the nuclei, with each pair counted once. -/
noncomputable def nuclearRepulsion : List (ℝ × Space) → ℝ
  | [] => 0
  | n :: rest => (rest.map fun m => n.1 * m.1 / ‖n.2 - m.2‖).sum + nuclearRepulsion rest

/-- `N` electrons, `up` of them with spin up, among fixed nuclei. -/
noncomputable def molecule (N up : ℕ) (nuclei : List (ℝ × Space)) : Particles N where
  mass _ := 1
  potential x := coulomb nuclei x + nuclearRepulsion nuclei
  Allowed := Pauli up

/-- The same particles, with a further condition on their wave function. -/
def Particles.restrict {N : ℕ} (S : Particles N) (P : ((Fin N → Space) → ℝ) → Prop) : Particles N :=
  { S with Allowed := fun ψ => S.Allowed ψ ∧ P ψ }

/-- The same particles, with `V` added to their potential energy. -/
def Particles.perturb {N : ℕ} (S : Particles N) (V : (Fin N → Space) → ℝ) : Particles N :=
  { S with potential := fun x => S.potential x + V x }

/-- The energy levels, by the min-max principle. They are counted from 0, with multiplicity. -/
noncomputable def Particles.level {N : ℕ} (S : Particles N) (k : ℕ) : ℝ :=
  sInf {E | ∃ ψ : Fin (k + 1) → (Fin N → Space) → ℝ, ∀ c : Fin (k + 1) → ℝ, ∑ a, c a ^ 2 = 1 →
    S.IsState (∑ a, c a • ψ a) ∧ S.energy (∑ a, c a • ψ a) ≤ E}

noncomputable def mean {N : ℕ} (f ψ : (Fin N → Space) → ℝ) : ℝ :=
  ∫ x, f x * ψ x ^ 2

/-- The value of `A` in the ground state, or its least value if there are several: the lower limit of
`A ψ` as the energy of `ψ` tends to the lowest. -/
noncomputable def Particles.groundValue {N : ℕ} (S : Particles N) (A : ((Fin N → Space) → ℝ) → ℝ) : ℝ :=
  sSup {a | ∃ ε > 0, ∀ ψ, S.IsState ψ → S.energy ψ ≤ S.groundEnergy + ε → a ≤ A ψ}

/-- The sum of `g` of the distance over the pairs of electrons, with each pair counted once. -/
noncomputable def pairSum {N : ℕ} (g : ℝ → ℝ) (x : Fin N → Space) : ℝ :=
  ∑ i, ∑ j ∈ Finset.Iio i, g ‖x i - x j‖

noncomputable def nuclei : List (ℝ × Space) :=
  [(9, !₂[0, 0, -5.768]), (5, !₂[0, 0, 0.104]), (17, !₂[0, 0, 3.023])]

noncomputable def quantity : ℝ :=
  (molecule 30 15 nuclei).groundValue (mean (pairSum fun r => 1 / r))

def Claim (bound : ℝ) : Prop :=
  bound ≤ quantity
```

## Numerical facts

These assertions were checked in ball arithmetic. The proof assumes them, as the proposition `Facts` about exact real numbers, with their definitions in the namespace `Numerics`. A body of `...` stands for an array in the certificate.

```python
# Left out here: 66 repetitive lines, which define qm_gauss_derivative, qm_gauss_coefficient, qm_boys_down, qm_hermite_coulomb, qm_expansion, qm_product, qm_overlap, qm_slopes, qm_triple, ex, cz, an and more.

def ce(p: Nat, k: Nat) -> Real:
    return cz(p) if k==2 else real(0)
def nz(a: Nat) -> Real:
    return real(9) if a==0 else real(5) if a==1 else real(17)
def nx(a: Nat, k: Nat) -> Real:
    return (-5.768 if a==0 else 0.104 if a==1 else 3.023) if k==2 else real(0)
@table(44,44,3,3)
def ee(p: Nat, q: Nat, k: Nat, t: Nat) -> Real:
    return qm_product(ex(p),ce(p,k),an(p,k),ex(q),ce(q,k),an(q,k),t)
@table(44,44,3)
def pc(p: Nat, q: Nat, k: Nat) -> Real:
    return (ex(p)*ce(p,k)+ex(q)*ce(q,k))/(ex(p)+ex(q))
@table(44,44)
def ov(p: Nat, q: Nat) -> Real:
    return prod(qm_overlap(ex(p),ce(p,k),an(p,k),ex(q),ce(q,k),an(q,k)) for k in range(3))
def ki(p: Nat, q: Nat, k: Nat) -> Real:
    return prod(qm_slopes(ex(p),ce(p,j),an(p,j),ex(q),ce(q,j),an(q,j)) if j==k else qm_overlap(ex(p),ce(p,j),an(p,j),ex(q),ce(q,j),an(q,j)) for j in range(3))
def nu(p: Nat, q: Nat, a: Nat) -> Real:
    return 2*pi/(ex(p)+ex(q))*sum(ee(p,q,0,t0)*sum(ee(p,q,1,t1)*sum(ee(p,q,2,t2)*qm_hermite_coulomb((ex(p)+ex(q)),t0,t1,t2,pc(p,q,0)-nx(a,0),pc(p,q,1)-nx(a,1),pc(p,q,2)-nx(a,2)) for t2 in range(an(p,2)+an(q,2)+1)) for t1 in range(an(p,1)+an(q,1)+1)) for t0 in range(an(p,0)+an(q,0)+1))
def er(p: Nat, q: Nat, r: Nat, s: Nat) -> Real:
    return 2*pi**2*sqrt(pi/((ex(p)+ex(q))+(ex(r)+ex(s))))/((ex(p)+ex(q))*(ex(r)+ex(s)))*sum(ee(p,q,0,t0)*sum(ee(p,q,1,t1)*sum(ee(p,q,2,t2)*sum(ee(r,s,0,u0)*sum(ee(r,s,1,u1)*sum(ee(r,s,2,u2)*((-1)**(u0+u1+u2)*qm_hermite_coulomb((ex(p)+ex(q))*(ex(r)+ex(s))/((ex(p)+ex(q))+(ex(r)+ex(s))),t0+u0,t1+u1,t2+u2,pc(p,q,0)-pc(r,s,0),pc(p,q,1)-pc(r,s,1),pc(p,q,2)-pc(r,s,2))) for u2 in range(an(r,2)+an(s,2)+1)) for u1 in range(an(r,1)+an(s,1)+1)) for u0 in range(an(r,0)+an(s,0)+1)) for t2 in range(an(p,2)+an(q,2)+1)) for t1 in range(an(p,1)+an(q,1)+1)) for t0 in range(an(p,0)+an(q,0)+1))
@table(15,15)
def ww(i: Nat, j: Nat) -> Real:
    return sum(cc(j,p)*sum(ov(p,q)*cc(i,q) for q in range(44)) for p in range(44))-sum(ww(k,j)*ww(k,i)/ww(k,k) for k in range(i))
@table(15,44)
def uu(i: Nat, p: Nat) -> Real:
    return (cc(i,p)-sum(ww(k,i)/sqrt(ww(k,k))*uu(k,p) for k in range(i)))/sqrt(ww(i,i))
@table(44,44)
def dd(p: Nat, q: Nat) -> Real:
    return sum(uu(i,p)*uu(i,q) for i in range(15))
def hh(p: Nat, q: Nat) -> Real:
    return sum(ki(p,q,k) for k in range(3))/2-sum(nz(a)*nu(p,q,a) for a in range(3))
assert all(0<ex(p) for p in range(44))
assert all(0<ww(i,i) for i in range(15))
assert show(sum((dd(p,q)+dd(p,q))*hh(p,q) for p in range(44) for q in range(44))+sum(((dd(p,q)+dd(p,q))*(dd(r,s)+dd(r,s))-dd(p,s)*dd(q,r)-dd(p,s)*dd(q,r))*er(p,q,r,s) for p in range(44) for q in range(44) for r in range(44) for s in range(44))/2) < -635.22

def ang(k: Real,a: Real,z: Real) -> Real:
    return max(0,min(pi/2,k*(z-a)))
def sa(z: Real) -> Real:
    return sin(ang(0.3,-5.62,z))**2
def sb(z: Real) -> Real:
    return sin(ang(0.662,0.105,z))**2
def ds(c: Real,l: Real,r: Real) -> Real:
    return max(0.0001,max(l-c,c-r))
def ind(k: Real,a: Real,l: Real,r: Real) -> Real:
    return k**2 if a<r and k*(l-a)<pi/2 else 0
def cel(l: Real,r: Real) -> Real:
    return 9*(sa(r)/ds(-5.768,l,r))+5*((1-sa(l)*(1-sb(r)))/ds(0.104,l,r))+17*((1-sa(l)*sb(l))/ds(3.023,l,r))+(ind(0.3,-5.62,l,r)+ind(0.662,0.105,l,r))/2+12.93*(sa(r)*sb(r))-13.98*sa(l)
def gr(i: Nat) -> Real:
    return real(i)/5000-6.00001
assert all(cel(gr(i),gr(i+1))<3.08 for i in range(50001))
```

The certificate's arrays, by value or by size: ex: 44; cz: 44; an: 44 × 3; cc: 15 × 44.

The calls to `show` printed:

```text
[-635.2298502899512221097078 +/- 1.72e-23]
```

## Proof

Comments that start with `-->` or `/->` are Lean's own output: what is new in the first goal and its hypotheses before the next tactic, apart from very long entries. In them, … is a subterm that hasn't changed since that goal or hypothesis was last shown.

```lean
-- Left out here: 1339 repetitive declarations (Config, unit, unitOf, …, Facts).
section
open QM Numerics Finset
noncomputable def bb (p:ℕ) := gto (ex p) (.toLp 2 fun k:Fin 3=>ce p k) (fun k=>an p k)
noncomputable def RR (a:ℕ):Space := !₂[nx a 0,nx a 1,nx a 2]
noncomputable def VV (y:Space):ℝ := -∑ a∈range 3,nz a*(1/‖y-RR a‖)
@[fun_prop] theorem wV : Weight VV := by unfold VV; /-> ⊢ Weight fun y => -∑ a ∈ range 3, nz a * (1 / ‖y - RR a‖) -/ fun_prop
theorem eV (y:Space): -(nuclei.map fun n=>n.1/‖y-n.2‖).sum=VV y := by
  simp [VV,nuclei,sum_range_succ,nz,RR,nx,div_eq_mul_inv,add_assoc]
theorem upp (h:Up.Facts):(molecule 30 15 nuclei).groundEnergy<nuclearRepulsion nuclei-635.22 := by
  obtain ⟨h1,h2,h3⟩:=h
  --> h1 : ∀ p < 44, 0 < ex p;  h2 : ∀ i < 15, 0 < ww i i
  --> h3 : ∑ p ∈ range 44, ∑ q ∈ range 44, (dd p q + dd p q) * hh p q + (∑ p ∈ range 44, ∑ q ∈ range 44, ∑ r ∈ range 44, ∑ s ∈ range 44, ((dd p q + dd p q) * (dd r s + dd r s) - dd p s * dd q r - dd p s * dd q r) * er p q r s) / 2 < -635.22 ∧ True
  have hp:∀p<44,0<ex p:=fun p h=>h1 p (by simpa using h)
  have hb:∀p<44,Trial (bb p):=fun p h=>by have:=hp p h; unfold bb; /-> p : ℕ;  h : p < 44;  this : 0 < ex p  ⊢ Trial (gto (ex p) (WithLp.toLp 2 fun k => ce p ↑k) fun k => an p ↑k) -/ fun_prop (disch:=assumption)
  have pp:=fun p a q b=>add_pos (hp p a) (hp q b)
  --> pp : ∀ p < 44, ∀ q < 44, 0 < ex p + ex q
  have o:Orbitals 15 (combine 44 bb uu):=orbitals_of_gramSchmidt hb ov cc ww
    (fun p a q b=>by unfold bb ov; /-> p : ℕ;  a : p < 44;  q : ℕ;  b : q < 44  ⊢ ∫ (y : Space), gto (ex p) (WithLp.toLp 2 fun k => ce p ↑k) (fun k => an p ↑k) y * gto (ex q) (WithLp.toLp 2 fun k => ce q ↑k) (fun k => an q ↑k) y = ∏ k ∈ range 3, qm_overlap (ex p) (ce p k) (an p k) (ex q) (ce q k) (an q k) -/ rw [gto_overlap (pp p a q b),prod_range])
    (fun j _ i _=>by rw [ww]) (fun i p=>by rw [uu]) (fun i h=>h2 i (by simpa using h))
  obtain ⟨t,p,n⟩:=occupy_spec (N:=30) o o rfl
  --> t : Trial (occupy 30 15 (combine 44 bb uu) (combine 44 bb uu))
  --> p : Pauli 15 (occupy 30 15 (combine 44 bb uu) (combine 44 bb uu))
  --> n : ∫ (x : Config 30), occupy 30 15 (combine 44 bb uu) (combine 44 bb uu) x ^ 2 = 1
  apply (regular_molecule _ _ _).groundEnergy_lt ((smoothable_pauli 15).admits t p)
  --> ⊢ (molecule 30 15 nuclei).energy (occupy 30 15 (combine 44 bb uu) (combine 44 bb uu)) < (nuclearRepulsion nuclei - 635.22) * ∫ (x : Config 30), occupy 30 15 (combine 44 bb uu) (combine 44 bb uu) x ^ 2
  rw [n,←form_self,(elements_molecule 30 15 nuclei).density (P:=dd) (Q:=dd) hb o o rfl (fun _ _=>rfl) (fun _ _=>rfl)]
  --> ⊢ nuclearRepulsion nuclei + ∑ p ∈ range 44, ∑ q ∈ range 44, (dd p q + dd p q) * form₁ (fun y => -(List.map (fun n => n.1 / ‖y - n.2‖) nuclei).sum) (bb p) (bb q) + (∑ p ∈ range 44, ∑ q ∈ range 44, ∑ r ∈ range 44, ∑ s ∈ range 44, ((dd p q + dd p q) * (dd r s + dd r s) - dd p s * dd q r - dd p s * dd q r) * ∫ (y : Space) (z : Space), (bb p * bb q) y * (bb r * bb s) z / ‖y - z‖) / 2 < (nuclearRepulsion nuclei - 635.22) * 1
  have e1:∀p∈range 44,∀q∈range 44,form₁ VV (bb p) (bb q)=hh p q:=by
    intro p a q b
    --> p : ℕ;  a : p ∈ range 44;  q : ℕ;  b : q ∈ range 44
    rw [mem_range] at a b
    --> a : p < 44;  b : q < 44
    have t:=hb p a
    --> t : Trial (bb p)
    have u:=hb q b
    --> u : Trial (bb q)
    have k (k:Fin 3):∫x,pd (unit k) (bb p) x*pd (unit k) (bb q) x=ki p q k:=by
      unfold bb ki; rw [gto_slopes (pp p a q b),prod_range]; simp only [Fin.val_inj]
    have v (c):∫x,1/‖x-RR c‖*(bb p x*bb q x)=nu p q c:=by
      unfold bb; rw [gto_coulomb (pp p a q b)]; simp only [hermiteCoulomb_eq]; rfl
    rw [form₁_eq wV t u]
    --> ⊢ ∑ k, (∫ (x : Space), pd (unit k) (bb p) x * pd (unit k) (bb q) x) / 2 + ∫ (x : Space), VV x * (bb p x * bb q x) = hh p q
    simp only [VV,neg_mul,sum_mul,mul_assoc,integral_neg]
    --> ⊢ … + -∫ (a : Space), ∑ x ∈ range 3, nz x * (1 / ‖a - RR x‖ * (bb p a * bb q a)) = hh p q
    rw [integral_finsetSum _ (by intros; /-> a✝ : i✝ ∈ range 3  ⊢ Integrable (fun a => nz i✝ * (1 / ‖a - RR i✝‖ * (bb p a * bb q a))) volume -/ fun_prop)]
    --> ⊢ … + -∑ i ∈ range 3, ∫ (a : Space), nz i * (1 / ‖a - RR i‖ * (bb p a * bb q a)) = hh p q
    simp only [integral_const_mul,v,k,hh,sum_range,sum_div,sub_eq_add_neg _ (Finset.sum _ _)]
  have e2:∀p∈range 44,∀q∈range 44,∀r∈range 44,∀s∈range 44,∫y,∫z,(bb p*bb q) y*(bb r*bb s) z/‖y-z‖=er p q r s:=by
    simp only [mem_range,Pi.mul_apply,bb]
    --> ⊢ ∀ p < 44, ∀ q < 44, ∀ r < 44, ∀ s < 44, ∫ (y : Space) (z : Space), gto (ex p) (WithLp.toLp 2 fun k => ce p ↑k) (fun k => an p ↑k) y * gto (ex q) (WithLp.toLp 2 fun k => ce q ↑k) (fun k => an q ↑k) y * (gto (ex r) (WithLp.toLp 2 fun k => ce r ↑k) (fun k => an r ↑k) z * gto (ex s) (WithLp.toLp 2 fun k => ce s ↑k) (fun k => an s ↑k) z) / ‖y - z‖ = er p q r s
    intro p a q b r c s d
    --> p : ℕ;  a : p < 44;  q : ℕ;  b : q < 44;  r : ℕ;  c : r < 44;  s : ℕ;  d : s < 44
    rw [gto_repulsion (pp p a q b) (pp r c s d)]; simp only [hermiteCoulomb_eq]; rfl
  simp only [eV]
  --> ⊢ nuclearRepulsion nuclei + ∑ x ∈ range 44, ∑ x_1 ∈ range 44, (dd x x_1 + dd x x_1) * form₁ (fun y => VV y) (bb x) (bb x_1) + … < …
  simp +contextual only [e1,e2]
  --> ⊢ nuclearRepulsion nuclei + ∑ x ∈ range 44, ∑ x_1 ∈ range 44, (dd x x_1 + dd x x_1) * hh x x_1 + (∑ x ∈ range 44, ∑ x_1 ∈ range 44, ∑ x_2 ∈ range 44, ∑ x_3 ∈ range 44, ((dd x x_1 + dd x x_1) * (dd x_2 x_3 + dd x_2 x_3) - dd x x_3 * dd x_1 x_2 - dd x x_3 * dd x_1 x_2) * er x x_1 x_2 x_3) / 2 < …
  linarith
end

-- Module Pt
def Pt.Facts : Prop :=
  (∀ «i» : ℕ, «i» < (50001 : ℕ) → ((Numerics.«cel» (Numerics.«gr» «i») (Numerics.«gr» («i» + (1 : ℕ)))) < (3.08 : ℝ))) ∧
  True
section
open QM Numerics Finset 
theorem a0 (k a z):0≤ ang k a z:=le_max_left _ _
theorem a1 (k a z):ang k a z≤ Real.pi/2:=max_le (by positivity) (min_le_left _ _)
theorem az {k a z:ℝ} (h:k*(z-a)≤ 0):ang k a z=0:=max_eq_left ((min_le_right _ _).trans h)
theorem ao {k a z:ℝ} (h:Real.pi/2≤ k*(z-a)):ang k a z=Real.pi/2:=by
  unfold ang; /-> ⊢ max 0 (min (Real.pi / 2) (k * (z - a))) = Real.pi / 2 -/ rw [min_eq_left h,max_eq_right (by positivity)]
theorem smo {k a l r:ℝ} (hk : 0 ≤  k) (h:l≤ r):Real.sin (ang k a l)^2≤ Real.sin (ang k a r)^2:=by
  have:=Real.pi_pos
  --> this : 0 < Real.pi
  apply pow_le_pow_left₀ (Real.sin_nonneg_of_nonneg_of_le_pi (a0 ..) (by linarith [a1 k a l]))
  --> ⊢ Real.sin (ang k a l) ≤ Real.sin (ang k a r)
  apply Real.sin_le_sin_of_le_of_le_pi_div_two (by linarith [a0 k a l]) (a1 ..)
  --> ⊢ ang k a l ≤ ang k a r
  unfold ang; /-> ⊢ max 0 (min (Real.pi / 2) (k * (l - a))) ≤ max 0 (min (Real.pi / 2) (k * (r - a))) -/ gcongr
theorem dp (c l r):0<ds c l r:=lt_max_of_lt_left (by norm_num)
theorem cm {l z r:ℝ} (h:l≤ z) (g:z≤ r):cel z z≤ cel l r:=by
  have A:Monotone sa:=fun _ _=>smo (by norm_num)
  have B:Monotone sb:=fun _ _=>smo (by norm_num)
  have a (z : ℝ) : 0 ≤  sa z := sq_nonneg _
  have b (z):0≤  sb z:=sq_nonneg _
  have c (z):sa z≤ 1:=Real.sin_sq_le_one _
  have d (z):sb z≤ 1:=Real.sin_sq_le_one _
  have D (c : ℝ) {x y:ℝ} (p:0≤ y) (q:x≤ y):x/ds c z z≤ y/ds c l r:=
    div_le_div₀ p q (dp ..) (by unfold ds; /-> c x y : ℝ;  p : 0 ≤ y;  q : x ≤ y  ⊢ max 1e-4 (max (l - c) (c - r)) ≤ max 1e-4 (max (z - c) (c - z)) -/ gcongr)
  have I (k a:ℝ) (hk : 0 ≤  k):ind k a z z≤ ind k a l r:=by
    unfold ind; split_ifs with p q
    --> p : a < z ∧ k * (z - a) < Real.pi / 2;  q : a < r ∧ k * (l - a) < Real.pi / 2  ⊢ k ^ 2 ≤ k ^ 2
    · rfl
    --> p : a < z ∧ k * (z - a) < Real.pi / 2;  q : ¬(a < r ∧ k * (l - a) < Real.pi / 2)  ⊢ k ^ 2 ≤ 0
    · exact (q ⟨by linarith [p.1],by nlinarith [p.2]⟩).elim
    --> p : ¬(a < z ∧ k * (z - a) < Real.pi / 2);  h✝ : a < r ∧ k * (l - a) < Real.pi / 2  ⊢ 0 ≤ k ^ 2
    · positivity
    --> p : ¬(a < z ∧ k * (z - a) < Real.pi / 2);  h✝ : ¬(a < r ∧ k * (l - a) < Real.pi / 2)  ⊢ 0 ≤ 0
    · rfl
  have:=D (-5.768) (a r) (A g)
  --> this : sa z / ds (-5.768) z z ≤ sa r / ds (-5.768) l r
  have:=@D 0.104 (1-sa z*(1-sb z)) (1-sa l*(1-sb r)) (by nlinarith only [a l,b r,c l]) (by nlinarith only [A h,B g,a l,d z])
  --> this : (1 - sa z * (1 - sb z)) / ds 0.104 z z ≤ (1 - sa l * (1 - sb r)) / ds 0.104 l r
  have:=@D 3.023 (1-sa z*sb z) (1-sa l*sb l) (by nlinarith only [a l,d l,c l]) (by nlinarith only [A h,B h,a l,b z])
  --> this : (1 - sa z * sb z) / ds 3.023 z z ≤ (1 - sa l * sb l) / ds 3.023 l r
  unfold cel
  --> ⊢ 9 * (sa z / ds (-5.768) z z) + 5 * ((1 - sa z * (1 - sb z)) / ds 0.104 z z) + 17 * ((1 - sa z * sb z) / ds 3.023 z z) + (ind 0.3 (-5.62) z z + ind 0.662 0.105 z z) / 2 + 12.93 * (sa z * sb z) - 13.98 * sa z ≤ 9 * (sa r / ds (-5.768) l r) + 5 * ((1 - sa l * (1 - sb r)) / ds 0.104 l r) + 17 * ((1 - sa l * sb l) / ds 3.023 l r) + (ind 0.3 (-5.62) l r + ind 0.662 0.105 l r) / 2 + 12.93 * (sa r * sb r) - 13.98 * sa l
  linarith [I 0.3 (-5.62) (by norm_num),I 0.662 0.105 (by norm_num),A h,mul_le_mul (A g) (B g) (b z) (a r)]
theorem sa0 {z:ℝ} (h:z≤  -5.7):sa z=0:=by rw [sa,az (by linarith)];/-> ⊢ Real.sin 0 ^ 2 = 0 -/ simp
theorem sb0 {z:ℝ} (h:z≤ 0.105):sb z=0:=by rw [sb,az (by linarith)];simp
theorem sa1 {z:ℝ} (h:0≤ z):sa z=1:=by rw [sa,ao (by linarith [Real.pi_lt_d2])];/-> ⊢ Real.sin (Real.pi / 2) ^ 2 = 1 -/ simp
theorem sb1 {z:ℝ} (h:3≤ z):sb z=1:=by rw [sb,ao (by linarith [Real.pi_lt_d2])];simp
theorem call (h:Pt.Facts) (z):cel z z≤ 3.08:=by
  have D (c d:ℝ) (p:0<d) (q:d≤ z-c∨d≤ c-z):1/ds c z z≤ 1/d:=one_div_le_one_div_of_le p (le_max_of_le_right (le_max_iff.2 q))
  have:=Real.pi_lt_d2
  --> this : Real.pi < 3.15
  rcases le_total z (-6) with a|a
  --> a : z ≤ -6
  · rw [cel,sa0 (by linarith),sb0 (by linarith),ind,ind,if_neg (by rintro ⟨_,_⟩;linarith),if_neg (by rintro ⟨_,_⟩;/-> left✝ : 0.105 < z;  right✝ : 0.662 * (z - 0.105) < Real.pi / 2  ⊢ False -/ linarith)]
    --> ⊢ 9 * (0 / ds (-5.768) z z) + 5 * ((1 - 0 * (1 - 0)) / ds 0.104 z z) + 17 * ((1 - 0 * 0) / ds 3.023 z z) + (0 + 0) / 2 + 12.93 * (0 * 0) - 13.98 * 0 ≤ 3.08
    simp only [zero_mul,sub_zero,zero_div]
    --> ⊢ 9 * 0 + 5 * (1 / ds 0.104 z z) + 17 * (1 / ds 3.023 z z) + (0 + 0) / 2 + 12.93 * 0 - 13.98 * 0 ≤ 3.08
    linarith [D 0.104 6 (by simp) (.inr (by linarith)),D 3.023 9 (by simp) (.inr (by linarith))]
  --> a : -6 ≤ z
  rcases le_total 3.5 z with b|b
  --> b : 3.5 ≤ z
  · rw [cel,sa1 (by linarith),sb1 (by linarith),ind,ind,if_neg (by rintro ⟨_,_⟩;linarith),if_neg (by rintro ⟨_,_⟩;linarith)]
    --> ⊢ 9 * (1 / ds (-5.768) z z) + 5 * ((1 - 1 * (1 - 1)) / ds 0.104 z z) + 17 * ((1 - 1 * 1) / ds 3.023 z z) + (0 + 0) / 2 + 12.93 * (1 * 1) - 13.98 * 1 ≤ 3.08
    simp only [one_mul,sub_self,sub_zero,zero_div]
    --> ⊢ 9 * (1 / ds (-5.768) z z) + 5 * (1 / ds 0.104 z z) + 17 * 0 + (0 + 0) / 2 + 12.93 * 1 - 13.98 * 1 ≤ 3.08
    linarith [D 0.104 3 (by simp) (.inl (by linarith)),D (-5.768) 9 (by simp) (.inl (by linarith))]
  --> b : z ≤ 3.5
  have p:=Nat.floor_le (a:=(z+6.00001)*5000) (by linarith)
  --> p : ↑⌊(z + 6.00001) * 5000⌋₊ ≤ (z + 6.00001) * 5000
  have q:=Nat.lt_floor_add_one ((z+6.00001)*5000)
  --> q : (z + 6.00001) * 5000 < ↑⌊(z + 6.00001) * 5000⌋₊ + 1
  generalize ⌊(z+6.00001)*5000⌋₊=i at p q
  --> i : ℕ;  p : ↑i ≤ (z + 6.00001) * 5000;  q : (z + 6.00001) * 5000 < ↑i + 1
  have hi:i<50001:=by exact_mod_cast (by linarith:(i:ℝ)<50001)
  refine (cm ?_ ?_).trans (h.1 i (by simpa using hi)).le <;> unfold gr <;> push_cast <;> linarith
theorem dv (x c:Space) {q:ℝ} (p:0≤ q) (h:x 2-c 2<0.0001→c 2-x 2<0.0001→q=0):q/‖x-c‖≤ q/ds (c 2) (x 2) (x 2):=by
  have a:|x 2-c 2|≤ ‖x-c‖:=PiLp.norm_apply_le (x-c) 2
  obtain ⟨a,b⟩:=abs_le.1 a
  --> a : -‖x - c‖ ≤ x.ofLp 2 - c.ofLp 2;  b : x.ofLp 2 - c.ofLp 2 ≤ ‖x - c‖
  rcases lt_or_ge ‖x-c‖ 0.0001 with g|g
  --> g : ‖x - c‖ < 1e-4
  · simp [h (by linarith) (by linarith)]
  --> g : 1e-4 ≤ ‖x - c‖
  · exact div_le_div_of_nonneg_left p (dp ..) (max_le g (max_le b (by linarith)))
theorem ga (k a:ℝ) (hk:0<k) (x:Space):gradSq (fun y=>ang k a (y 2)) x=ind k a (x 2) (x 2):=by
  unfold ind; split_ifs with h
  --> h : a < x.ofLp 2 ∧ k * (x.ofLp 2 - a) < Real.pi / 2  ⊢ gradSq (fun y => ang k a (y.ofLp 2)) x = k ^ 2
  · have e:(fun y:Space=>ang k a (y 2))=ᶠ[nhds x] fun y=>k*(y 2-a):=by
      have c:Continuous fun y:Space=>k*(y 2-a):=by fun_prop
      filter_upwards [(c.tendsto x).eventually (Ioo_mem_nhds (mul_pos hk (sub_pos.2 h.1)) h.2)] with y h
      --> y : Space;  h : 0 < k * (y.ofLp 2 - a) ∧ k * (y.ofLp 2 - a) < Real.pi / 2
      --> ⊢ ang k a (y.ofLp 2) = k * (y.ofLp 2 - a)
      rw [ang,min_eq_right h.2.le,max_eq_right h.1.le]
    have d:HasFDerivAt (fun y:Space=>k*(y 2-a)) _ x:=((EuclideanSpace.proj (𝕜:=ℝ) (2:Fin 3)).hasFDerivAt.sub_const a).const_mul k
    --> d : HasFDerivAt (fun y => k * (y.ofLp 2 - a)) (k • EuclideanSpace.proj 2) x
    simp only [gradSq,pd,e.fderiv_eq,d.fderiv]
    --> ⊢ ∑ x, (k • EuclideanSpace.proj 2) (unit x) ^ 2 = k ^ 2
    simp [unit]
  --> h : ¬(a < x.ofLp 2 ∧ k * (x.ofLp 2 - a) < Real.pi / 2)  ⊢ gradSq (fun y => ang k a (y.ofLp 2)) x = 0
  · have e:fderiv ℝ (fun y:Space=>ang k a (y 2)) x=0:=by
      rcases not_and_or.1 h with h|h
      --> h : ¬a < x.ofLp 2
      · exact IsLocalMin.fderiv_eq_zero (.of_forall fun y=>(az (by nlinarith)).le.trans (a0 ..))
      --> h : ¬k * (x.ofLp 2 - a) < Real.pi / 2
      · exact IsLocalMax.fderiv_eq_zero (.of_forall fun y=>(a1 ..).trans (ao (not_lt.1 h)).ge)
    simp [gradSq,pd,e]
theorem splitK {t u:Space→ℝ} (ht:Tempered t) (hu:Trial u):
 (∫x,gradSq (fun y=>Real.cos (t y)*u y) x)+(∫x,gradSq (fun y=>Real.sin (t y)*u y) x)=(∫x,gradSq u x)+∫x,gradSq t x*u x^2:=by
  rw [←integral_add (by fun_prop) (by fun_prop),←integral_add (by fun_prop) (by fun_prop)]
  --> ⊢ ∫ (a : Space), gradSq (fun y => Real.cos (t y) * u y) a + gradSq (fun y => Real.sin (t y) * u y) a = ∫ (a : Space), gradSq u a + gradSq t a * u a ^ 2
  apply integral_congr_ae
  --> ⊢ (fun a => …) =ᵐ[volume] fun a => gradSq u a + gradSq t a * u a ^ 2
  filter_upwards [ht.ae_differentiableAt,hu.ae_differentiableAt] with x a b
  --> x : Space;  a : DifferentiableAt ℝ t x;  b : DifferentiableAt ℝ u x
  --> ⊢ gradSq (fun y => Real.cos (t y) * u y) x + gradSq (fun y => Real.sin (t y) * u y) x = gradSq u x + gradSq t x * u x ^ 2
  simp only [gradSq,pd_mul a.cos b,pd_mul a.sin b,pd_comp (Real.hasDerivAt_cos _) a,pd_comp (Real.hasDerivAt_sin _) a,Fin.sum_univ_three]
  have:=Real.sin_sq_add_cos_sq (t x)
  --> this : Real.sin (t x) ^ 2 + Real.cos (t x) ^ 2 = 1  ⊢ (long)
  grind
end

-- Module Main
theorem Facts.Up (h : _root_.Facts) : Up.Facts :=
  ⟨h.1, h.2.1, h.2.2.1, trivial⟩
theorem Facts.Pt (h : _root_.Facts) : Pt.Facts :=
  ⟨h.2.2.2.1, trivial⟩
section
open QM Numerics Finset
noncomputable def hy (a:ℕ) (q:ℕ×ℤ×ℕ) (x:Space):=hydrogenState (nz a) q (x-RR a)
theorem zp (a):0<nz a:=by unfold nz;/-> ⊢ 0 < if a = 0 then 9 else if a = 1 then 5 else 17 -/ split_ifs <;> norm_num
theorem thy (a) {q} (h:q∈hydrogenShells 2):Trial (hy a q):=by
  have:=trial_hydrogenState (zp a) h
  --> this : Trial (hydrogenState (nz a) q)
  unfold hy;/-> ⊢ Trial fun x => hydrogenState (nz a) q (x - RR a) -/ fun_prop
theorem ohy (a) {p q} (g:p∈hydrogenShells 2) (h:q∈hydrogenShells 2):∫x,hy a p x*hy a q x=if p=q then 1 else 0:=
  (integral_sub_right_eq_self (fun x=>hydrogenState (nz a) p x*hydrogenState (nz a) q x) _).trans (hydrogenState_orthonormal (zp a) g h)
theorem hyd (a n) {f} (hf:Trial f):bohrLevel (nz a) n*(∫x,f x^2)-∑q∈hydrogenShells n,(bohrLevel (nz a) n-bohrLevel (nz a) (q.2.2+q.1))*(∫x,hy a q x*f x)^2≤ (∫x,gradSq f x)/2+∫x,-nz a/‖x-RR a‖*f x^2:=by
  rw [←form₁_self (by fun_prop) hf]
  --> ⊢ … ≤ form₁ (fun x => -nz a / ‖x - RR a‖) f f
  refine hf.le_form₁ (by fun_prop) (fun q h=>?_) fun g=>hydrogen_shells (zp a) (RR a) n
  --> q : ℕ × ℤ × ℕ;  h : q ∈ hydrogenShells n  ⊢ Weight (hy a q)
  have:=trial_hydrogenState (zp a) h
  --> this : Trial (hydrogenState (nz a) q)
  exact (show Trial (hy a q) by unfold hy;fun_prop).tempered.weight
noncomputable def ta (x:Space):=ang 0.3 (-5.62) (x 2)
noncomputable def tb (x:Space):=ang 0.662 0.105 (x 2)
@[fun_prop] theorem tta:Tempered ta:=by unfold ta ang;/-> ⊢ Tempered fun x => max 0 (min (Real.pi / 2) (0.3 * (x.ofLp 2 - -5.62))) -/ fun_prop
@[fun_prop] theorem ttb:Tempered tb:=by unfold tb ang;/-> ⊢ Tempered fun x => max 0 (min (Real.pi / 2) (0.662 * (x.ofLp 2 - 0.105))) -/ fun_prop
noncomputable def ch (a:ℕ) (x:Space):=if a=0 then Real.cos (ta x) else if a=1 then Real.cos (tb x)*Real.sin (ta x) else Real.sin (tb x)*Real.sin (ta x)
@[fun_prop] theorem tch (a):Tempered (ch a):=by unfold ch;/-> ⊢ Tempered fun x => if a = 0 then Real.cos (ta x) else if a = 1 then Real.cos (tb x) * Real.sin (ta x) else Real.sin (tb x) * Real.sin (ta x) -/ fun_prop
theorem c0 (x):ch 0 x^2=1-sa (x 2):=Real.cos_sq' _
theorem c1 (x):ch 1 x^2=sa (x 2)*(1-sb (x 2)):=by simp [ch,mul_pow,Real.cos_sq',sa,sb,ta,tb,mul_comm]
theorem c2 (x):ch 2 x^2=sa (x 2)*sb (x 2):=by simp [ch,mul_pow,sa,sb,ta,tb,mul_comm]
theorem cl (a x):ch a x^2≤ 1:=by
  unfold ch;split_ifs
  --> h✝ : a = 0  ⊢ Real.cos (ta x) ^ 2 ≤ 1
  · exact Real.cos_sq_le_one _
  --> h✝¹ : ¬a = 0;  h✝ : a = 1  ⊢ (Real.cos (tb x) * Real.sin (ta x)) ^ 2 ≤ 1
  · rw [mul_pow];/-> ⊢ Real.cos (tb x) ^ 2 * Real.sin (ta x) ^ 2 ≤ 1 -/ exact mul_le_one₀ (Real.cos_sq_le_one _) (sq_nonneg _) (Real.sin_sq_le_one _)
  --> h✝¹ : ¬a = 0;  h✝ : ¬a = 1  ⊢ (Real.sin (tb x) * Real.sin (ta x)) ^ 2 ≤ 1
  · rw [mul_pow];/-> ⊢ Real.sin (tb x) ^ 2 * Real.sin (ta x) ^ 2 ≤ 1 -/ exact mul_le_one₀ (Real.sin_sq_le_one _) (sq_nonneg _) (Real.sin_sq_le_one _)
noncomputable def off (a:ℕ):ℝ:=if a=0 then 3.08 else if a=1 then 17.06 else 4.13
theorem pw (h:Pt.Facts) (x):(gradSq ta x+gradSq tb x)/2+∑a∈range 3,(-nz a/‖x-RR a‖-off a)*ch a x^2≤ VV x:=by
  have r0:RR 0 2= -5.768:=rfl
  have r1:RR 1 2=0.104:=rfl
  have r2:RR 2 2=3.023:=rfl
  have D:=fun a=>dv x (RR a) (sub_nonneg.2 (cl a x))
  --> D : ∀ (a : ℕ), (x.ofLp 2 - (RR a).ofLp 2 < 1e-4 → (RR a).ofLp 2 - x.ofLp 2 < 1e-4 → 1 - ch a x ^ 2 = 0) → (1 - ch a x ^ 2) / ‖x - RR a‖ ≤ (1 - ch a x ^ 2) / ds ((RR a).ofLp 2) (x.ofLp 2) (x.ofLp 2)
  have a:=D 0 (by rw [r0,c0];intros;rw [sa0 (by linarith)];/-> a✝¹ : x.ofLp 2 - -5.768 < 1e-4;  a✝ : -5.768 - x.ofLp 2 < 1e-4  ⊢ 1 - (1 - 0) = 0 -/ simp)
  --> a : (1 - ch 0 x ^ 2) / ‖x - RR 0‖ ≤ (1 - ch 0 x ^ 2) / ds ((RR 0).ofLp 2) (x.ofLp 2) (x.ofLp 2)
  have b:=D 1 (by rw [r1,c1];intros;rw [sa1 (by linarith),sb0 (by linarith)];/-> a✝¹ : x.ofLp 2 - 0.104 < 1e-4;  a✝ : 0.104 - x.ofLp 2 < 1e-4  ⊢ 1 - 1 * (1 - 0) = 0 -/ simp)
  --> b : (1 - ch 1 x ^ 2) / ‖x - RR 1‖ ≤ (1 - ch 1 x ^ 2) / ds ((RR 1).ofLp 2) (x.ofLp 2) (x.ofLp 2)
  have c:=D 2 (by rw [r2,c2];intros;rw [sa1 (by linarith),sb1 (by linarith)];/-> a✝¹ : x.ofLp 2 - 3.023 < 1e-4;  a✝ : 3.023 - x.ofLp 2 < 1e-4  ⊢ 1 - 1 * 1 = 0 -/ simp)
  --> c : (1 - ch 2 x ^ 2) / ‖x - RR 2‖ ≤ (1 - ch 2 x ^ 2) / ds ((RR 2).ofLp 2) (x.ofLp 2) (x.ofLp 2)
  have d:=call h (x 2)
  --> d : cel (x.ofLp 2) (x.ofLp 2) ≤ 3.08
  unfold ta tb
  --> ⊢ (gradSq (fun x => ang 0.3 (-5.62) (x.ofLp 2)) x + gradSq (fun x => ang 0.662 0.105 (x.ofLp 2)) x) / 2 + … ≤ VV x
  rw [ga _ _ (by norm_num),ga _ _ (by norm_num)]
  --> ⊢ (ind 0.3 (-5.62) (x.ofLp 2) (x.ofLp 2) + ind 0.662 0.105 (x.ofLp 2) (x.ofLp 2)) / 2 + … ≤ VV x
  simp only [VV,sum_range_succ,sum_range_zero,c0,c1,c2,r0,r1,r2,cel,nz,off,Nat.reduceEqDiff,↓reduceIte,one_ne_zero] at a b c d ⊢
  --> d : 9 * (sa (x.ofLp 2) / ds (-5.768) (x.ofLp 2) (x.ofLp 2)) + 5 * ((1 - sa (x.ofLp 2) * (1 - sb (x.ofLp 2))) / ds 0.104 (x.ofLp 2) (x.ofLp 2)) + 17 * ((1 - sa (x.ofLp 2) * sb (x.ofLp 2)) / ds 3.023 (x.ofLp 2) (x.ofLp 2)) + (ind 0.3 (-5.62) (x.ofLp 2) (x.ofLp 2) + ind 0.662 0.105 (x.ofLp 2) (x.ofLp 2)) / 2 + 12.93 * (sa (x.ofLp 2) * sb (x.ofLp 2)) - 13.98 * sa (x.ofLp 2) ≤ 3.08
  --> a : (1 - (1 - sa (x.ofLp 2))) / ‖x - RR 0‖ ≤ (1 - (1 - sa (x.ofLp 2))) / ds (-5.768) (x.ofLp 2) (x.ofLp 2)
  --> b : (1 - sa (x.ofLp 2) * (1 - sb (x.ofLp 2))) / ‖x - RR 1‖ ≤ (1 - sa (x.ofLp 2) * (1 - sb (x.ofLp 2))) / ds 0.104 (x.ofLp 2) (x.ofLp 2)
  --> c : (1 - sa (x.ofLp 2) * sb (x.ofLp 2)) / ‖x - RR 2‖ ≤ (1 - sa (x.ofLp 2) * sb (x.ofLp 2)) / ds 3.023 (x.ofLp 2) (x.ofLp 2)
  --> ⊢ … + (0 + (-9 / ‖x - RR 0‖ - 3.08) * (1 - sa (x.ofLp 2)) + (-5 / ‖x - RR 1‖ - 17.06) * (sa (x.ofLp 2) * (1 - sb (x.ofLp 2))) + (-17 / ‖x - RR 2‖ - 4.13) * (sa (x.ofLp 2) * sb (x.ofLp 2))) ≤ -(0 + 9 * (1 / ‖x - RR 0‖) + 5 * (1 / ‖x - RR 1‖) + 17 * (1 / ‖x - RR 2‖))
  linear_combination 9*a+5*b+17*c+d
noncomputable def wt (a:ℕ) (q:ℕ×ℤ×ℕ):ℝ:=max 0 (off a-bohrLevel (nz a) (q.2.2+q.1)-(if a=0 then 20.186 else off a-bohrLevel (nz a) a))
set_option maxHeartbeats 2000000 in
theorem oneb (h:Pt.Facts) {u} (hu:Trial u): -20.186*(∫x,u x^2)≤ form₁ VV u u+∑p∈range 3×ˢhydrogenShells 2,wt p.1 p.2*(∫x,hy p.1 p.2 x*ch p.1 x*u x)^2:=by
  have t (a):Trial fun x=>ch a x*u x:=by fun_prop
  have K:(∫x,gradSq (fun y=>ch 0 y*u y) x)+(∫x,gradSq (fun y=>ch 1 y*u y) x)+(∫x,gradSq (fun y=>ch 2 y*u y) x)=(∫x,gradSq u x)+(∫x,gradSq ta x*u x^2)+∫x,gradSq tb x*(Real.sin (ta x)*u x)^2:=by
    simp [ch,mul_assoc]
    --> ⊢ ((∫ (x : Space), gradSq (fun y => Real.cos (ta y) * u y) x) + ∫ (x : Space), gradSq (fun y => Real.cos (tb y) * (Real.sin (ta y) * u y)) x) + ∫ (x : Space), gradSq (fun y => Real.sin (tb y) * (Real.sin (ta y) * u y)) x = …
    linarith [splitK tta hu,splitK ttb (u:=fun x=>Real.sin (ta x)*u x) (by fun_prop)]
  have P:∫x,((gradSq ta x*u x^2+gradSq tb x*(Real.sin (ta x)*u x)^2)/2+∑a∈range 3,(-nz a/‖x-RR a‖*(ch a x*u x)^2-off a*(ch a x*u x)^2))≤ ∫x,VV x*u x^2:=by
    refine integral_mono (by fun_prop) (by fun_prop) fun x=>?_
    --> x : Space  ⊢ … ≤ VV x * u x ^ 2
    have a:=mul_le_mul_of_nonneg_right (pw h x) (sq_nonneg (u x))
    --> a : ((gradSq ta x + gradSq tb x) / 2 + ∑ a ∈ range 3, (-nz a / ‖x - RR a‖ - off a) * ch a x ^ 2) * u x ^ 2 ≤ VV x * u x ^ 2
    have b:=mul_le_mul_of_nonneg_right (Real.sin_sq_le_one (ta x)) (show 0≤ gradSq tb x*u x^2 by unfold gradSq;/-> ⊢ 0 ≤ (∑ k, pd (unit k) tb x ^ 2) * u x ^ 2 -/ positivity)
    --> b : Real.sin (ta x) ^ 2 * (gradSq tb x * u x ^ 2) ≤ 1 * (gradSq tb x * u x ^ 2)
    simp only [sum_range_succ,sum_range_zero] at a ⊢
    --> a : ((gradSq ta x + gradSq tb x) / 2 + (0 + (-nz 0 / ‖x - RR 0‖ - off 0) * ch 0 x ^ 2 + (-nz 1 / ‖x - RR 1‖ - off 1) * ch 1 x ^ 2 + (-nz 2 / ‖x - RR 2‖ - off 2) * ch 2 x ^ 2)) * u x ^ 2 ≤ VV x * u x ^ 2
    --> ⊢ … + (0 + (-nz 0 / ‖x - RR 0‖ * (ch 0 x * u x) ^ 2 - off 0 * (ch 0 x * u x) ^ 2) + (-nz 1 / ‖x - RR 1‖ * (ch 1 x * u x) ^ 2 - off 1 * (ch 1 x * u x) ^ 2) + (-nz 2 / ‖x - RR 2‖ * (ch 2 x * u x) ^ 2 - off 2 * (ch 2 x * u x) ^ 2)) ≤ VV x * u x ^ 2
    linear_combination a+b/2
  simp (disch:=fun_prop) only [integral_add,integral_sub,integral_div,integral_const_mul,sum_range_succ,sum_range_zero,zero_add] at P
  have N:∫x,((ch 0 x*u x)^2+(ch 1 x*u x)^2+(ch 2 x*u x)^2)=∫x,u x^2:=by
    congr 1;ext x;simp only [mul_pow,c0,c1,c2];/-> x : Space  ⊢ (1 - sa (x.ofLp 2)) * u x ^ 2 + sa (x.ofLp 2) * (1 - sb (x.ofLp 2)) * u x ^ 2 + sa (x.ofLp 2) * sb (x.ofLp 2) * u x ^ 2 = u x ^ 2 -/ ring
  simp (disch:=fun_prop) only [integral_add] at N
  --> N : ((∫ (a : Space), (ch 0 a * u a) ^ 2) + ∫ (a : Space), (ch 1 a * u a) ^ 2) + ∫ (a : Space), (ch 2 a * u a) ^ 2 = ∫ (x : Space), u x ^ 2
  have m:(0,0,0)∈hydrogenShells 2:=by decide
  have t0:=thy 0 m
  --> t0 : Trial (hy 0 (0, 0, 0))
  have C:=cauchy_schwarz (μ:=volume) (f:=hy 0 (0,0,0)) (g:=fun x=>ch 0 x*u x) (Decays₂.memLp (by fun_prop)) (Decays₂.memLp (by fun_prop))
  --> C : (∫ (x : Space), hy 0 (0, 0, 0) x * (ch 0 x * u x)) ^ 2 ≤ (∫ (x : Space), hy 0 (0, 0, 0) x ^ 2) * ∫ (x : Space), (ch 0 x * u x) ^ 2
  rw [show ∫x,hy 0 (0,0,0) x^2=1 by simpa [sq] using ohy 0 m m] at C
  --> C : (∫ (x : Space), hy 0 (0, 0, 0) x * (ch 0 x * u x)) ^ 2 ≤ 1 * ∫ (x : Space), (ch 0 x * u x) ^ 2
  have a:=hyd 0 1 (t 0)
  --> a : (bohrLevel (nz 0) 1 * ∫ (x : Space), (ch 0 x * u x) ^ 2) - ∑ q ∈ hydrogenShells 1, (bohrLevel (nz 0) 1 - bohrLevel (nz 0) (q.2.2 + q.1)) * (∫ (x : Space), hy 0 q x * (ch 0 x * u x)) ^ 2 ≤ (∫ (x : Space), gradSq (fun x => ch 0 x * u x) x) / 2 + ∫ (x : Space), -nz 0 / ‖x - RR 0‖ * (ch 0 x * u x) ^ 2
  have b:=hyd 1 1 (t 1)
  --> b : (bohrLevel (nz 1) 1 * ∫ (x : Space), (ch 1 x * u x) ^ 2) - ∑ q ∈ hydrogenShells 1, (bohrLevel (nz 1) 1 - bohrLevel (nz 1) (q.2.2 + q.1)) * (∫ (x : Space), hy 1 q x * (ch 1 x * u x)) ^ 2 ≤ (∫ (x : Space), gradSq (fun x => ch 1 x * u x) x) / 2 + ∫ (x : Space), -nz 1 / ‖x - RR 1‖ * (ch 1 x * u x) ^ 2
  have c:=hyd 2 2 (t 2)
  --> c : (bohrLevel (nz 2) 2 * ∫ (x : Space), (ch 2 x * u x) ^ 2) - ∑ q ∈ hydrogenShells 2, (bohrLevel (nz 2) 2 - bohrLevel (nz 2) (q.2.2 + q.1)) * (∫ (x : Space), hy 2 q x * (ch 2 x * u x)) ^ 2 ≤ (∫ (x : Space), gradSq (fun x => ch 2 x * u x) x) / 2 + ∫ (x : Space), -nz 2 / ‖x - RR 2‖ * (ch 2 x * u x) ^ 2
  have n (a):0≤ ∫x,(ch a x*u x)^2:=by positivity
  rw [sum_product]
  --> ⊢ -20.186 * ∫ (x : Space), u x ^ 2 ≤ form₁ VV u u + ∑ x ∈ range 3, ∑ y ∈ hydrogenShells 2, wt (x, y).1 (x, y).2 * (∫ (x_1 : Space), hy (x, y).1 (x, y).2 x_1 * ch (x, y).1 x_1 * u x_1) ^ 2
  simp only [sum_hydrogenShells,mul_assoc] at a b c ⊢
  --> a : … - ∑ x ∈ range 1, ∑ x_1 ∈ range (2 * x + 1), ∑ x_2 ∈ range (1 - x), (bohrLevel (nz 0) 1 - bohrLevel (nz 0) (x_2 + x)) * (∫ (x_3 : Space), hy 0 (x, ↑x_1 - ↑x, x_2) x_3 * (ch 0 x_3 * u x_3)) ^ 2 ≤ …
  --> b : … - ∑ x ∈ range 1, ∑ x_1 ∈ range (2 * x + 1), ∑ x_2 ∈ range (1 - x), (bohrLevel (nz 1) 1 - bohrLevel (nz 1) (x_2 + x)) * (∫ (x_3 : Space), hy 1 (x, ↑x_1 - ↑x, x_2) x_3 * (ch 1 x_3 * u x_3)) ^ 2 ≤ …
  --> c : … - ∑ x ∈ range 2, ∑ x_1 ∈ range (2 * x + 1), ∑ x_2 ∈ range (2 - x), (bohrLevel (nz 2) 2 - bohrLevel (nz 2) (x_2 + x)) * (∫ (x_3 : Space), hy 2 (x, ↑x_1 - ↑x, x_2) x_3 * (ch 2 x_3 * u x_3)) ^ 2 ≤ …
  --> ⊢ -20.186 * ∫ (x : Space), u x ^ 2 ≤ form₁ VV u u + ∑ x ∈ range 3, ∑ l ∈ range 2, ∑ k ∈ range (2 * l + 1), ∑ j ∈ range (2 - l), wt x (l, ↑k - ↑l, j) * (∫ (x_1 : Space), hy x (l, ↑k - ↑l, j) x_1 * (ch x x_1 * u x_1)) ^ 2
  rw [form₁_self wV hu]
  --> ⊢ -20.186 * ∫ (x : Space), u x ^ 2 ≤ ((∫ (x : Space), gradSq u x) / 2 + ∫ (x : Space), VV x * u x ^ 2) + …
  norm_num [sum_range_succ,wt,off,nz,bohrLevel] at a b c P C ⊢
  --> a : -(81 / 8 * ∫ (x : Space), (ch 0 x * u x) ^ 2) ≤ (… + ∫ (x : Space), -9 / ‖x - RR 0‖ * (ch 0 x * u x) ^ 2) + 243 / 8 * (∫ (x : Space), hy 0 (0, 0, 0) x * (ch 0 x * u x)) ^ 2
  --> b : -(25 / 8 * ∫ (x : Space), (ch 1 x * u x) ^ 2) ≤ (… + ∫ (x : Space), -5 / ‖x - RR 1‖ * (ch 1 x * u x) ^ 2) + 75 / 8 * (∫ (x : Space), hy 1 (0, 0, 0) x * (ch 1 x * u x)) ^ 2
  --> C : (∫ (x : Space), hy 0 (0, 0, 0) x * (ch 0 x * u x)) ^ 2 ≤ ∫ (x : Space), (ch 0 x * u x) ^ 2
  --> ⊢ (long)
  linarith [n 1,n 2]
theorem main : Facts → Claim (0) ∧ ¬Claim (453.36) := by
  intro h
  --> h : Facts
  have key:quantity∈Set.Icc 0 (1088.57-635.22):=by
    apply (regular_molecule _ _ _).groundValue_mem
    --> ⊢ ∀ᶠ (ψ : Config 30 → ℝ) in nearGround (molecule 30 15 nuclei), mean (pairSum fun r => 1 / r) ψ ∈ Set.Icc 0 (1088.57 - 635.22)
    filter_upwards [nearGround_state (upp h.Up)] with ψ ⟨⟨s,c,p,n⟩,e⟩
    --> ψ : Config 30 → ℝ;  s : ContDiff ℝ (↑⊤) ψ;  c : HasCompactSupport ψ
    --> p : (molecule 30 15 nuclei).Allowed ψ;  n : ∫ (x : Fin 30 → Space), ψ x ^ 2 = 1
    --> e : (molecule 30 15 nuclei).energy ψ < nuclearRepulsion nuclei - 635.22
    refine ⟨by unfold mean pairSum;positivity,?_⟩
    --> ⊢ mean (pairSum fun r => 1 / r) ψ ≤ 1088.57 - 635.22
    have T:Test ψ:=⟨s,c⟩
    have t:=T.trial
    --> t : Trial ψ
    have F:=fun s=>filling_squares (up:=15) (t:=range 3×ˢhydrogenShells 2) (w:=fun p=>wt p.1 p.2) (f:=fun p x=>hy p.1 p.2 x*ch p.1 x) s (by norm_num) p T wV
      (fun p m=>((thy _ (mem_product.1 m).2).mul_tempered (tch _)).rapid) (fun _ _=>le_max_left _ _) (fun u hu=>oneb h.Pt hu.trial)
    --> F : ∀ (s : ℕ), (↑(spinCount 30 15 s) * -20.186 - ∑ a ∈ range 3 ×ˢ hydrogenShells 2, wt a.1 a.2 * ∫ (y : Space), (hy a.1 a.2 y * ch a.1 y) ^ 2) * ∫ (x : Config 30), ψ x ^ 2 ≤ ∑ i with spin 15 i = s, ((∫ (x : Config 30), gradSqOf i ψ x) / 2 + ∫ (x : Config 30), VV (x i) * ψ x ^ 2)
    have G:=add_spins (F 0) (F 1)
    --> G : ((↑(spinCount 30 15 0) * -20.186 - ∑ a ∈ range 3 ×ˢ hydrogenShells 2, wt a.1 a.2 * ∫ (y : Space), (hy a.1 a.2 y * ch a.1 y) ^ 2) * ∫ (x : Config 30), ψ x ^ 2) + (↑(spinCount 30 15 1) * -20.186 - ∑ a ∈ range 3 ×ˢ hydrogenShells 2, wt a.1 a.2 * ∫ (y : Space), (hy a.1 a.2 y * ch a.1 y) ^ 2) * ∫ (x : Config 30), ψ x ^ 2 ≤ ∑ i, ((∫ (x : Config 30), gradSqOf i ψ x) / 2 + ∫ (x : Config 30), VV (x i) * ψ x ^ 2)
    have W:∑p∈range 3×ˢhydrogenShells 2,wt p.1 p.2*(∫x,(hy p.1 p.2 x*ch p.1 x)^2)≤ 241.495:=by
      refine (sum_le_sum (g:=fun p:ℕ×ℕ×ℤ×ℕ=>wt p.1 p.2) fun p m=>mul_le_of_le_one_right (le_max_left _ _) ?_).trans ?_
      --> p : ℕ × ℕ × ℤ × ℕ;  m : p ∈ range 3 ×ˢ hydrogenShells 2
      --> ⊢ ∫ (x : Space), (hy p.1 p.2 x * ch p.1 x) ^ 2 ≤ 1
      · have m:=(mem_product.1 m).2
        --> m : p.2 ∈ hydrogenShells 2
        have:=thy p.1 m
        --> this : Trial (hy p.1 p.2)
        refine le_trans (integral_mono (by fun_prop) (by fun_prop) fun x=>?_) ((ohy p.1 m m).trans (if_pos rfl)).le
        --> x : Space  ⊢ (hy p.1 p.2 x * ch p.1 x) ^ 2 ≤ hy p.1 p.2 x * hy p.1 p.2 x
        nlinarith only [cl p.1 x,sq_nonneg (hy p.1 p.2 x)]
      --> ⊢ ∑ i ∈ range 3 ×ˢ hydrogenShells 2, wt i.1 i.2 ≤ 241.495
      · rw [sum_product];simp only [sum_hydrogenShells]
        --> ⊢ ∑ x ∈ range 3, ∑ l ∈ range 2, ∑ k ∈ range (2 * l + 1), ∑ j ∈ range (2 - l), wt x (l, ↑k - ↑l, j) ≤ 241.495
        norm_num [sum_range_succ,wt,off,nz,bohrLevel]
    have E:(molecule 30 15 nuclei).energy ψ=∫x,((∑i,(gradSqOf i ψ x/2+VV (x i)*ψ x^2))+pairSum (fun r=>1/r) x*ψ x^2+nuclearRepulsion nuclei*ψ x^2):=by
      unfold Particles.energy;congr 1;ext x
      --> x : Fin 30 → Space
      --> ⊢ kinetic (molecule 30 15 nuclei).mass ψ x + (molecule 30 15 nuclei).potential x * ψ x ^ 2 = …
      simp only [kinetic_eq,molecule,coulomb,pairSum,←eV,sum_add_distrib,sum_sub_distrib,←sum_mul,sum_neg_distrib,mul_one];/-> ⊢ ∑ x_1, gradSqOf x_1 ψ x / 2 + (∑ x_1, ∑ j < x_1, 1 / ‖x x_1 - x j‖ - ∑ x_1, (List.map (fun n => n.1 / ‖x x_1 - n.2‖) nuclei).sum + nuclearRepulsion nuclei) * ψ x ^ 2 = ∑ x_1, gradSqOf x_1 ψ x / 2 + (-∑ x_1, (List.map (fun n => n.1 / ‖x x_1 - n.2‖) nuclei).sum) * ψ x ^ 2 + (∑ x_1, ∑ j < x_1, 1 / ‖x x_1 - x j‖) * ψ x ^ 2 + nuclearRepulsion nuclei * ψ x ^ 2 -/ ring
    have i1:Integrable fun x=>pairSum (fun r=>1/r) x*ψ x^2:=by unfold pairSum;/-> ⊢ Integrable (fun x => (∑ i, ∑ j < i, (fun r => 1 / r) ‖x i - x j‖) * ψ x ^ 2) volume -/ fun_prop
    have i2 (i):Integrable fun x:Config 30=>VV (x i)*ψ x^2:=by unfold VV;/-> ⊢ Integrable (fun x => (-∑ a ∈ range 3, nz a * (1 / ‖x i - RR a‖)) * ψ x ^ 2) volume -/ fun_prop
    simp (disch:=fun_prop) only [integral_add,integral_finsetSum,integral_div,integral_const_mul,n] at E
    --> E : (molecule 30 15 nuclei).energy ψ = (∑ x, ((∫ (a : Config 30), gradSqOf x ψ a) / 2 + ∫ (a : Config 30), VV (a x) * ψ a ^ 2) + ∫ (a : Config 30), pairSum (fun r => 1 / r) a * ψ a ^ 2) + nuclearRepulsion nuclei * 1
    rw [n,show spinCount 30 15 0=15 from rfl,show spinCount 30 15 1=15 from rfl] at G
    --> G : (↑15 * -20.186 - …) * 1 + (↑15 * -20.186 - …) * 1 ≤ …
    push_cast at G
    --> G : (15 * -20.186 - …) * 1 + (15 * -20.186 - …) * 1 ≤ …
    unfold mean
    --> ⊢ ∫ (x : Fin 30 → Space), pairSum (fun r => 1 / r) x * ψ x ^ 2 ≤ 1088.57 - 635.22
    linarith
  exact ⟨key.1,fun c=>by unfold Claim at c;/-> c : 453.36 ≤ quantity  ⊢ False -/ linarith [key.2]⟩
end
```
